# Two shapes of B₂H₅O⁺: bounds proved in Lean

## Problem

I want rigorous lower and upper bounds on the ground-state energy of B₂H₅O⁺ at a geometry A minus that at a geometry B, in hartree. A is the ion B₂H₅O⁺ (SMILES BB[OH2+]) with every distance scaled by about 1.6. B is the ion B₂H₅O⁺ (SMILES BB[OH2+]). The Hamiltonian is the nonrelativistic Coulomb one, with fixed point nuclei, and each energy includes their repulsion. The Lean file below gives their positions in bohr. Each energy is the infimum over states of every spin.

## Result

The exact value is between -45.046 and 58.667.

## The claim in Lean 4

```lean
import Mathlib

open MeasureTheory

abbrev Space := EuclideanSpace ℝ (Fin 3)

/-- `N` quantum particles: their masses, their potential energy, and a condition on their wave function. -/
structure Particles (N : ℕ) where
  mass : Fin N → ℝ
  potential : (Fin N → Space) → ℝ
  Allowed : ((Fin N → Space) → ℝ) → Prop

def Particles.IsState {N : ℕ} (S : Particles N) (ψ : (Fin N → Space) → ℝ) : Prop :=
  ContDiff ℝ (⊤ : ℕ∞) ψ ∧ HasCompactSupport ψ ∧ S.Allowed ψ ∧ ∫ x, ψ x ^ 2 = 1

noncomputable def kinetic {N : ℕ} (mass : Fin N → ℝ) (ψ : (Fin N → Space) → ℝ)
    (x : Fin N → Space) : ℝ :=
  ∑ i, ∑ k, fderiv ℝ ψ x (Pi.single i (EuclideanSpace.single k 1)) ^ 2 / (2 * mass i)

noncomputable def Particles.energy {N : ℕ} (S : Particles N) (ψ : (Fin N → Space) → ℝ) : ℝ :=
  ∫ x, (kinetic S.mass ψ x + S.potential x * ψ x ^ 2)

noncomputable def Particles.groundEnergy {N : ℕ} (S : Particles N) : ℝ :=
  sInf (S.energy '' {ψ | S.IsState ψ})

/-- The Pauli principle for electrons, of which the first `up` have spin up and the rest spin down. -/
def Pauli {N : ℕ} (up : ℕ) (ψ : (Fin N → Space) → ℝ) : Prop :=
  ∀ i j : Fin N, i ≠ j → (i.val < up ↔ j.val < up) → ∀ x, ψ (x ∘ Equiv.swap i j) = -ψ x

/-- The Coulomb energy of electrons at `x`, among nuclei given as (charge, position). -/
noncomputable def coulomb {N : ℕ} (nuclei : List (ℝ × Space)) (x : Fin N → Space) : ℝ :=
  ∑ i, ((∑ j ∈ Finset.Iio i, 1 / ‖x i - x j‖) - (nuclei.map fun n => n.1 / ‖x i - n.2‖).sum)

/-- The Coulomb repulsion of the nuclei, with each pair counted once. -/
noncomputable def nuclearRepulsion : List (ℝ × Space) → ℝ
  | [] => 0
  | n :: rest => (rest.map fun m => n.1 * m.1 / ‖n.2 - m.2‖).sum + nuclearRepulsion rest

/-- `N` electrons, `up` of them with spin up, among fixed nuclei. -/
noncomputable def molecule (N up : ℕ) (nuclei : List (ℝ × Space)) : Particles N where
  mass _ := 1
  potential x := coulomb nuclei x + nuclearRepulsion nuclei
  Allowed := Pauli up

/-- The same particles, with a further condition on their wave function. -/
def Particles.restrict {N : ℕ} (S : Particles N) (P : ((Fin N → Space) → ℝ) → Prop) : Particles N :=
  { S with Allowed := fun ψ => S.Allowed ψ ∧ P ψ }

/-- The same particles, with `V` added to their potential energy. -/
def Particles.perturb {N : ℕ} (S : Particles N) (V : (Fin N → Space) → ℝ) : Particles N :=
  { S with potential := fun x => S.potential x + V x }

/-- The energy levels, by the min-max principle. They are counted from 0, with multiplicity. -/
noncomputable def Particles.level {N : ℕ} (S : Particles N) (k : ℕ) : ℝ :=
  sInf {E | ∃ ψ : Fin (k + 1) → (Fin N → Space) → ℝ, ∀ c : Fin (k + 1) → ℝ, ∑ a, c a ^ 2 = 1 →
    S.IsState (∑ a, c a • ψ a) ∧ S.energy (∑ a, c a • ψ a) ≤ E}

noncomputable def mean {N : ℕ} (f ψ : (Fin N → Space) → ℝ) : ℝ :=
  ∫ x, f x * ψ x ^ 2

/-- The value of `A` in the ground state, or its least value if there are several: the lower limit of
`A ψ` as the energy of `ψ` tends to the lowest. -/
noncomputable def Particles.groundValue {N : ℕ} (S : Particles N) (A : ((Fin N → Space) → ℝ) → ℝ) : ℝ :=
  sSup {a | ∃ ε > 0, ∀ ψ, S.IsState ψ → S.energy ψ ≤ S.groundEnergy + ε → a ≤ A ψ}

noncomputable def geometryA : List (ℝ × Space) :=
  [(5, !₂[4.733, -0.493, 0]), (5, !₂[0.218, 1.437, 0]), (8, !₂[-3.496, -0.601, 0]),
   (1, !₂[6.561, -1.077, -2.963]), (1, !₂[6.561, -1.077, 2.963]), (1, !₂[-0.14, 4.973, 0]),
   (1, !₂[-3.688, -3.529, 0]), (1, !₂[-6.078, 0.804, 0])]

noncomputable def geometryB : List (ℝ × Space) :=
  [(5, !₂[-2.958, 0.308, 0]), (5, !₂[-0.136, -0.898, 0]), (8, !₂[2.185, 0.376, 0]),
   (1, !₂[-4.101, 0.673, -1.852]), (1, !₂[-4.101, 0.673, 1.852]), (1, !₂[0.088, -3.108, 0]),
   (1, !₂[2.305, 2.206, 0]), (1, !₂[3.799, -0.502, 0])]

noncomputable def quantity : ℝ :=
  (molecule 22 11 geometryA).groundEnergy
    - (molecule 22 11 geometryB).groundEnergy

def Claim (bound : ℝ) : Prop :=
  bound ≤ quantity
```

## Numerical facts

These assertions were checked in ball arithmetic. The proof assumes them, as the proposition `Facts` about exact real numbers, with their definitions in the namespace `Numerics`. A body of `...` stands for an array in the certificate.

```python
# Left out here: 63 repetitive lines, which define qm_gauss_derivative, qm_gauss_coefficient, qm_boys_down, qm_hermite_coulomb, qm_expansion, qm_product, qm_overlap, qm_slopes, qm_triple, dc.

def dal(i0:Nat,i1:Nat,i2:Nat)->Real: ...
def dz(i0:Nat,i1:Nat)->Real: ...
def dq(i0:Nat,i1:Nat)->Real: ...
def dv(i0:Nat,i1:Nat)->Real: ...
def dw(i0:Nat)->Real: ...
def dns(i0:Nat,i1:Nat)->Nat: ...
def de(i0:Nat)->Real: ...
def ba(i0:Nat,i1:Nat)->Real: ...
def bA(i0:Nat,i1:Nat,i2:Nat)->Real: ...
def bC(i0:Nat,i1:Nat,i2:Nat)->Real: ...
@table(2,8,3)
def iX(g:Nat,a:Nat,k:Nat)->Nat:
    return (((571618 if k==0 else 519358 if k==1 else 524288) if a==0 else (526468 if k==0 else 538658 if k==1 else 524288) if a==1 else (489328 if k==0 else 518278 if k==1 else 524288) if a==2 else (589898 if k==0 else 513518 if k==1 else 494658) if a==3 else (589898 if k==0 else 513518 if k==1 else 553918) if a==4 else (522888 if k==0 else 574018 if k==1 else 524288) if a==5 else (487408 if k==0 else 488998 if k==1 else 524288) if a==6 else (463508 if k==0 else 532328 if k==1 else 524288)) if g==0 else ((494708 if k==0 else 527368 if k==1 else 524288) if a==0 else (522928 if k==0 else 515308 if k==1 else 524288) if a==1 else (546138 if k==0 else 528048 if k==1 else 524288) if a==2 else (483278 if k==0 else 531018 if k==1 else 505768) if a==3 else (483278 if k==0 else 531018 if k==1 else 542808) if a==4 else (525168 if k==0 else 493208 if k==1 else 524288) if a==5 else (547338 if k==0 else 546348 if k==1 else 524288) if a==6 else (562278 if k==0 else 519268 if k==1 else 524288)))
def lo(i0:Nat)->Real: ...
def hi(i0:Nat)->Real: ...
def ZZ(a:Nat)->Real:
    return (real(5) if a==0 else real(5) if a==1 else real(8) if a==2 else real(1) if a==3 else real(1) if a==4 else real(1) if a==5 else real(1) if a==6 else real(1))
@table(2,8,3)
def XX(g:Nat,a:Nat,k:Nat)->Real:
    return (((real(4.733) if k==0 else real( -0.493) if k==1 else real( 0)) if a==0 else (real(0.218) if k==0 else real( 1.437) if k==1 else real( 0)) if a==1 else (real(-3.496) if k==0 else real( -0.601) if k==1 else real( 0)) if a==2 else (real(6.561) if k==0 else real( -1.077) if k==1 else real( -2.963)) if a==3 else (real(6.561) if k==0 else real( -1.077) if k==1 else real( 2.963)) if a==4 else (real(-0.14) if k==0 else real( 4.973) if k==1 else real( 0)) if a==5 else (real(-3.688) if k==0 else real( -3.529) if k==1 else real( 0)) if a==6 else (real(-6.078) if k==0 else real( 0.804) if k==1 else real( 0))) if g==0 else ((real(-2.958) if k==0 else real( 0.308) if k==1 else real( 0)) if a==0 else (real(-0.136) if k==0 else real( -0.898) if k==1 else real( 0)) if a==1 else (real(2.185) if k==0 else real( 0.376) if k==1 else real( 0)) if a==2 else (real(-4.101) if k==0 else real( 0.673) if k==1 else real( -1.852)) if a==3 else (real(-4.101) if k==0 else real( 0.673) if k==1 else real( 1.852)) if a==4 else (real(0.088) if k==0 else real( -3.108) if k==1 else real( 0)) if a==5 else (real(2.305) if k==0 else real( 2.206) if k==1 else real( 0)) if a==6 else (real(3.799) if k==0 else real( -0.502) if k==1 else real( 0))))
def ds(g:Nat,a:Nat,b:Nat)->Real:
    return sum((XX(g,a,k)-XX(g,b,k))**2 for k in range(3))
def NR(g:Nat)->Real:
    return sum(ZZ(a)*ZZ(b)/sqrt(ds(g,a,b)) for a in range(8) for b in range(a))
def sof(m:Real,s:Real)->Real:
    return 2*m/sqrt(pi)*boys(0,m**2*s)
def bl(n:Nat,z:Real)->Real:
    return -(z/(real(n)+1))**2/2
def ons(g:Nat)->Real:
    return sum(dq(g,a)*sof(1/sqrt(dv(g,a)+dv(g,b)),ds(g,a,b))*dq(g,b) for a in range(8) for b in range(8))/2
def trc(g:Nat)->Real:
    return sum(bl(dns(g,a),dz(g,a))-bl(j+l,dz(g,a)) for a in range(8) for l in range(dns(g,a)) for k in range(2*l+1) for j in range(dns(g,a)-l))
def rr(k:Nat)->Real:
    return real(k)/5000
def el(k:Nat,a:Real)->Real:
    return exp(-a*rr(k+1)**2) if k<180000 else 0
def eh(k:Nat,a:Real)->Real:
    return exp(-a*rr(k)**2)
def sl(k:Nat,a:Real)->Real:
    return rr(k)**2*el(k,a)
def sh(k:Nat,a:Real)->Real:
    return rr(k+1)**2*eh(k,a) if k<180000 else 2/a*eh(k,a/2)
def ml(c:Real,l:Real,h:Real)->Real:
    return min(c*l,c*h)
def mm(a:Real,b:Real,c:Real,d:Real)->Real:
    return min(ml(a,c,d),ml(b,c,d))
def cl(g:Nat,a:Nat,k:Nat,s:Real)->Real:
    return sum(ml(s*dc(g,a,j),el(k,dal(g,a,j)),eh(k,dal(g,a,j))) for j in range(10))
def ll(g:Nat,a:Nat,k:Nat,s:Real)->Real:
    return sum(ml(s*dc(g,a,j)*(bl(dns(g,a),dz(g,a))-3*dal(g,a,j)),el(k,dal(g,a,j)),eh(k,dal(g,a,j)))+ml(s*dc(g,a,j)*2*dal(g,a,j)**2,sl(k,dal(g,a,j)),sh(k,dal(g,a,j))) for j in range(10))
def dl(k:Nat,n:Real)->Real:
    return 0 if 0<=n and 180000<=k else n/rr(k+1) if 0<=n else n/rr(k)
def nu(g:Nat,a:Nat,k:Nat)->Real:
    return mm(cl(g,a,k,1),-cl(g,a,k,-1),cl(g,a,k,1),-cl(g,a,k,-1))*dz(g,a)-ZZ(a)
def fl(g:Nat,a:Nat,k:Nat)->Real:
    return dl(k,nu(g,a,k))+mm(cl(g,a,k,1),-cl(g,a,k,-1),ll(g,a,k,1),-ll(g,a,k,-1))+dq(g,a)*(sof(1/sqrt(dw(g)+dv(g,a)),rr(k+1)**2) if k<180000 else 0)
def ql(g:Nat,a:Nat,k:Nat)->Real:
    return mm(cl(g,a,k,1),-cl(g,a,k,-1),cl(g,a,k,-1),-cl(g,a,k,1))
@table(180001,2,2,8)
def B0(k:Nat,t:Nat,g:Nat,a:Nat)->Real:
    return fl(g,a,k) if t==0 else ql(g,a,k)
@table(21,180001,2,2,8)
def WW(d:Nat,k:Nat,t:Nat,g:Nat,a:Nat)->Real:
    return B0(k,t,g,a) if d==0 else min(WW(d-1,k,t,g,a),WW(d-1,min(k+2**(d-1),180000),t,g,a))
def Nsq(f:Nat,n:Nat,x:Nat)->Nat:
    return x if f==0 or x*x<=n else Nsq(f-1,n,(x+n//x)//2)
def Nl(x:Nat,s:Nat,c:Nat)->Nat:
    return (x-c)+(c-(x+s))
def Nh(x:Nat,s:Nat,c:Nat)->Nat:
    return max(x+s-c,c-x)
def Nk(g:Nat,a:Nat,s:Nat,x:Nat,y:Nat,z:Nat)->Nat:
    return Nsq(30,Nl(x,s,iX(g,a,0))**2+Nl(y,s,iX(g,a,1))**2+Nl(z,s,iX(g,a,2))**2,Nl(x,s,iX(g,a,0))+Nl(y,s,iX(g,a,1))+Nl(z,s,iX(g,a,2)))//2
def Nv(g:Nat,a:Nat,s:Nat,x:Nat,y:Nat,z:Nat,k:Nat)->Nat:
    return 0 if (2*k)**2<=Nl(x,s,iX(g,a,0))**2+Nl(y,s,iX(g,a,1))**2+Nl(z,s,iX(g,a,2))**2 and Nh(x,s,iX(g,a,0))**2+Nh(y,s,iX(g,a,1))**2+Nh(z,s,iX(g,a,2))**2<=(2*(k+s))**2 else 1
def tg(t:Nat,g:Nat)->Real:
    return de(g) if t==0 else -1
def Nok(t:Nat,g:Nat,d:Nat,x:Nat,y:Nat,z:Nat)->Nat:
    return 0 if tg(t,g)<=sum(WW(d,min(Nk(g,a,2**d,x,y,z),180000),t,g,a) for a in range(8)) and all(Nv(g,a,2**d,x,y,z,Nk(g,a,2**d,x,y,z))==0 for a in range(8)) else 1 if d<3 else sum(Nok(t,g,d-1,x+i*2**(d-1),y+j*2**(d-1),z+k*2**(d-1)) for i in range(2) for j in range(2) for k in range(2))
def ov(g:Nat,p:Nat,q:Nat,k:Nat)->Real:
    return qm_overlap(ba(g,p),bA(g,p,k),0,ba(g,q),bA(g,q,k),0)
@table(2,78,78)
def SS(g:Nat,p:Nat,q:Nat)->Real:
    return prod(ov(g,p,q,k) for k in range(3))
@table(2,78,78,3)
def KK(g:Nat,p:Nat,q:Nat,k:Nat)->Real:
    return qm_product(ba(g,p),bA(g,p,k),0,ba(g,q),bA(g,q,k),0,0)
@table(2,78,78,3)
def PC(g:Nat,p:Nat,q:Nat,k:Nat)->Real:
    return (ba(g,p)*bA(g,p,k)+ba(g,q)*bA(g,q,k))/(ba(g,p)+ba(g,q))
def hs(g:Nat,p:Nat,q:Nat,f:Real)->Real:
    return KK(g,p,q,0)*(KK(g,p,q,1)*(KK(g,p,q,2)*f))
def ab(g:Nat,p:Nat,q:Nat)->Real:
    return ba(g,p)+ba(g,q)
def TT(g:Nat,p:Nat,q:Nat)->Real:
    return sum(prod(qm_slopes(ba(g,p),bA(g,p,j),0,ba(g,q),bA(g,q,j),0) if j==k else ov(g,p,q,j) for j in range(3))/2 for k in range(3))
def VV(g:Nat,p:Nat,q:Nat,a:Nat)->Real:
    return 2*pi/ab(g,p,q)*hs(g,p,q,boys(0,ab(g,p,q)*sum((PC(g,p,q,k)-XX(g,a,k))**2 for k in range(3))))
def GG(g:Nat,p:Nat,q:Nat,r:Nat,s:Nat)->Real:
    return 2*pi**2*sqrt(pi/(ab(g,p,q)+ab(g,r,s)))/(ab(g,p,q)*ab(g,r,s))*hs(g,p,q,hs(g,r,s,boys(0,ab(g,p,q)*ab(g,r,s)/(ab(g,p,q)+ab(g,r,s))*sum((PC(g,p,q,k)-PC(g,r,s,k))**2 for k in range(3)))))
@table(2,11,11)
def GW(g:Nat,i:Nat,j:Nat)->Real:
    return sum(bC(g,j,p)*sum(SS(g,p,q)*bC(g,i,q) for q in range(78)) for p in range(78))-sum(GW(g,k,j)*GW(g,k,i)/GW(g,k,k) for k in range(i))
@table(2,11,78)
def GU(g:Nat,i:Nat,p:Nat)->Real:
    return (bC(g,i,p)-sum(GW(g,k,i)/sqrt(GW(g,k,k))*GU(g,k,p) for k in range(i)))/sqrt(GW(g,i,i))
@table(2,78,78)
def PP(g:Nat,p:Nat,q:Nat)->Real:
    return sum(GU(g,i,p)*GU(g,i,q) for i in range(11))
assert all(0<dw(g) and 0<dz(g,a) and 0<dv(g,a) and 0<=dq(g,a) and 0<=nu(g,a,0) and all(0<dal(g,a,j) for j in range(10)) for g in range(2) for a in range(8))
assert all(Nok(t,g,20,0,0,0)==0 and tg(t,g)<=sum(B0(180000,t,g,a) for a in range(8)) for g in range(2) for t in range(2))
assert all(lo(g)<=22*(de(g)-1/sqrt(2*pi*dw(g)))-2*trc(g)-ons(g)+NR(g) for g in range(2))
assert all(all(0<ba(g,p) for p in range(78)) and all(0<GW(g,i,i) for i in range(11)) and NR(g)+sum((PP(g,p,q)+PP(g,p,q))*(TT(g,p,q)-sum(ZZ(a)*VV(g,p,q,a) for a in range(8))) for p in range(78) for q in range(78))+sum(((PP(g,p,q)+PP(g,p,q))*(PP(g,r,s)+PP(g,r,s))-PP(g,p,s)*PP(g,q,r)-PP(g,p,s)*PP(g,q,r))*GG(g,p,q,r,s) for p in range(78) for q in range(78) for r in range(78) for s in range(78))/2<hi(g) for g in range(2))
assert -45.046<lo(0)-hi(1) and hi(0)-lo(1)<58.667
```

The certificate's arrays, by value or by size: dc: 2 × 8 × 10; dal: 2 × 8 × 10; dz: 2 × 8; dq: 2 × 8; dv: 2 × 8; dw = [0.3363315131211185, 0.23775630828670746]; dns = [[1, 1, 1, 0, 0, 0, 0, 0], [1, 1, 1, 0, 0, 0, 0, 0]]; de = [-0.9461655872876835, -1.0785584444980407]; ba: 2 × 78; bA: 2 × 78 × 3; bC: 2 × 11 × 78; iX: 2 × 8 × 3; lo = [-171.70547838710135, -184.68376032469834]; hi = [-126.01820034403794, -126.66011125933618].

## Proof

Comments that start with `-->` or `/->` are Lean's own output: what is new in the first goal and its hypotheses before the next tactic, apart from very long entries. In them, … is a subterm that hasn't changed since that goal or hypothesis was last shown.

```lean
-- Left out here: 1281 repetitive declarations (Config, unit, unitOf, …, Facts).
section
noncomputable section
open QM Numerics Finset MeasureTheory
def cen (g a:ℕ) : Space := !₂[XX g a 0,XX g a 1,XX g a 2]
def Bin (k:ℕ) (r:ℝ) := 0<r ∧ rr k≤ r ∧ (k<180000 → r≤ rr (k+1))
lemma rr0 (k) : 0≤ rr k := by unfold rr; positivity
lemma eb {k r a} (b:Bin k r) (h:0<a) : el k a≤ Real.exp (-a*r^2) ∧ Real.exp (-a*r^2)≤ eh k a := by
  obtain ⟨p,l,u⟩ := b
  --> p : 0 < r;  l : rr k ≤ r;  u : k < 180000 → r ≤ rr (k + 1)
  have := rr0 k
  --> this : 0 ≤ rr k
  simp only [el,eh,neg_mul]
  --> ⊢ (if k < 180000 then Real.exp (-(a * rr (k + 1) ^ 2)) else 0) ≤ Real.exp (-(a * r ^ 2)) ∧ Real.exp (-(a * r ^ 2)) ≤ Real.exp (-(a * rr k ^ 2))
  constructor
  --> ⊢ (if k < 180000 then Real.exp (-(a * rr (k + 1) ^ 2)) else 0) ≤ Real.exp (-(a * r ^ 2))
  · split_ifs with c
    --> c : k < 180000  ⊢ Real.exp (-(a * rr (k + 1) ^ 2)) ≤ Real.exp (-(a * r ^ 2))
    · have := u c; /-> this : r ≤ rr (k + 1) -/ gcongr
    --> c : ¬k < 180000  ⊢ 0 ≤ Real.exp (-(a * r ^ 2))
    · positivity
  --> ⊢ Real.exp (-(a * r ^ 2)) ≤ Real.exp (-(a * rr k ^ 2))
  · gcongr
lemma sb {k r a} (b:Bin k r) (h:0<a) : sl k a≤ r^2*Real.exp (-a*r^2) ∧ r^2*Real.exp (-a*r^2)≤ sh k a := by
  have e := eb b h
  --> e : el k a ≤ Real.exp (-a * r ^ 2) ∧ Real.exp (-a * r ^ 2) ≤ eh k a
  unfold sl sh
  --> ⊢ rr k ^ 2 * el k a ≤ r ^ 2 * Real.exp (-a * r ^ 2) ∧ r ^ 2 * Real.exp (-a * r ^ 2) ≤ if k < 180000 then rr (k + 1) ^ 2 * eh k a else 2 / a * eh k (a / 2)
  constructor
  --> ⊢ rr k ^ 2 * el k a ≤ r ^ 2 * Real.exp (-a * r ^ 2)
  · exact mul_le_mul (pow_le_pow_left₀ (rr0 k) b.2.1 2) e.1 (by unfold el; split_ifs <;> positivity) (by positivity)
  --> ⊢ r ^ 2 * Real.exp (-a * r ^ 2) ≤ if k < 180000 then rr (k + 1) ^ 2 * eh k a else 2 / a * eh k (a / 2)
  split_ifs with c
  --> c : k < 180000  ⊢ r ^ 2 * Real.exp (-a * r ^ 2) ≤ rr (k + 1) ^ 2 * eh k a
  · exact mul_le_mul (pow_le_pow_left₀ b.1.le (b.2.2 c) 2) e.2 (by positivity) (by positivity)
  --> c : ¬k < 180000  ⊢ r ^ 2 * Real.exp (-a * r ^ 2) ≤ 2 / a * eh k (a / 2)
  have : r^2≤ 2/a*Real.exp (a/2*r^2) := by
    rw [div_mul_eq_mul_div,le_div_iff₀ h]; /-> ⊢ r ^ 2 * a ≤ 2 * Real.exp (a / 2 * r ^ 2) -/ linarith [Real.add_one_le_exp (a/2*r^2)]
  refine (mul_le_mul_of_nonneg_right this (by positivity)).trans ?_
  --> ⊢ 2 / a * Real.exp (a / 2 * r ^ 2) * Real.exp (-a * r ^ 2) ≤ 2 / a * eh k (a / 2)
  rw [mul_assoc,←Real.exp_add,show a/2*r^2+ -a*r^2= -(a/2)*r^2 by ring]
  --> ⊢ 2 / a * Real.exp (-(a / 2) * r ^ 2) ≤ 2 / a * eh k (a / 2)
  exact mul_le_mul_of_nonneg_left (eb b (half_pos h)).2 (by positivity)
lemma mlb {l h x:ℝ} (c) (b:l≤ x ∧ x≤ h) : ml c l h≤ c*x := by
  rcases le_total 0 c with p|p
  --> p : 0 ≤ c
  · exact (min_le_left _ _).trans (by nlinarith [b.1])
  --> p : c ≤ 0
  · exact (min_le_right _ _).trans (by nlinarith [b.2])
lemma mmb {a b c d x y:ℝ} (p:a≤ x ∧ x≤ b) (q:c≤ y ∧ y≤ d) : mm a b c d≤ x*y :=
  (min_le_min (mlb a q) (mlb b q)).trans (by simpa only [ml,mul_comm] using mlb y p)
def ch (g a:ℕ) (r:ℝ) := ∑ j∈range 10, dc g a j*Real.exp (-dal g a j*r^2)
def lh (g a:ℕ) (r:ℝ) := ∑ j∈range 10, dc g a j*(2*dal g a j^2*r^2-3*dal g a j)*Real.exp (-dal g a j*r^2)
def vv (g a:ℕ) (r:ℝ) := dq g a*softCoulomb (1/√(dw g+dv g a)) r-ZZ a/r
def uu (g a:ℕ) (r:ℝ) := ch g a r^2*(dz g a/r+bl (dns g a) (dz g a))+ch g a r*lh g a r
def FF (t g a:ℕ) (r:ℝ) := if t=0 then uu g a r+vv g a r else -ch g a r^2
lemma binb (H:L.Facts) {g a k r} (t) (hg:g<2) (ha:a<8) (b:Bin k r) : B0 k t g a≤ FF t g a r := by
  obtain ⟨-,hz,-,hq,hn,hl⟩ := H.1 g hg a ha
  --> hz : 0 < dz g a;  hq : 0 ≤ dq g a;  hn : 0 ≤ nu g a 0;  hl : ∀ j < 10, 0 < dal g a j
  have c (s) : cl g a k s≤ s*ch g a r := by
    rw [cl,ch,mul_sum]
    --> ⊢ ∑ j ∈ range 10, ml (s * dc g a j) (el k (dal g a j)) (eh k (dal g a j)) ≤ ∑ i ∈ range 10, s * (dc g a i * Real.exp (-dal g a i * r ^ 2))
    exact sum_le_sum fun j hj => (mlb _ (eb b (hl j (mem_range.1 hj)))).trans_eq (by ring)
  have l (s) : ll g a k s≤ s*(bl (dns g a) (dz g a)*ch g a r+lh g a r) := by
    simp only [ll,ch,lh,mul_sum,←sum_add_distrib]
    --> ⊢ ∑ j ∈ range 10, (ml (s * dc g a j * (bl (dns g a) (dz g a) - 3 * dal g a j)) (el k (dal g a j)) (eh k (dal g a j)) + ml (s * dc g a j * 2 * dal g a j ^ 2) (sl k (dal g a j)) (sh k (dal g a j))) ≤ ∑ i ∈ range 10, s * (bl (dns g a) (dz g a) * (dc g a i * Real.exp (-dal g a i * r ^ 2)) + dc g a i * (2 * dal g a i ^ 2 * r ^ 2 - 3 * dal g a i) * Real.exp (-dal g a i * r ^ 2))
    exact sum_le_sum fun j hj => (add_le_add (mlb _ (eb b (hl j (mem_range.1 hj)))) (mlb _ (sb b (hl j (mem_range.1 hj))))).trans_eq (by ring)
  have two {f:ℝ→ℝ} {x:ℝ} (h:∀s,f s≤ s*x) : f 1≤ x ∧ x≤  -f (-1) := by
    constructor <;> linarith [h 1,h (-1)]
  unfold B0 FF
  --> ⊢ (if t = 0 then fl g a k else ql g a k) ≤ if t = 0 then uu g a r + vv g a r else -ch g a r ^ 2
  split_ifs
  swap
  --> h✝ : ¬t = 0  ⊢ ql g a k ≤ -ch g a r ^ 2
  · exact (mmb (y:= -ch g a r) (two c) ⟨by linarith [c (-1)],by linarith [c 1]⟩).trans_eq (by ring)
  --> h✝ : t = 0  ⊢ fl g a k ≤ uu g a r + vv g a r
  have p := b.1
  --> p : 0 < r
  have d : dl k (nu g a k)≤ nu g a k/r := by
    unfold dl
    --> ⊢ (if 0 ≤ nu g a k ∧ 180000 ≤ k then 0 else if 0 ≤ nu g a k then nu g a k / rr (k + 1) else nu g a k / rr k) ≤ nu g a k / r
    split_ifs with u v
    --> u : 0 ≤ nu g a k ∧ 180000 ≤ k  ⊢ 0 ≤ nu g a k / r
    · exact div_nonneg u.1 p.le
    --> u : ¬(0 ≤ nu g a k ∧ 180000 ≤ k);  v : 0 ≤ nu g a k  ⊢ nu g a k / rr (k + 1) ≤ nu g a k / r
    · exact div_le_div_of_nonneg_left v p (b.2.2 (by simp [v] at u; /-> u : k < 180000  ⊢ k < 180000 -/ omega))
    --> u : ¬(0 ≤ nu g a k ∧ 180000 ≤ k);  v : ¬0 ≤ nu g a k  ⊢ nu g a k / rr k ≤ nu g a k / r
    · have : k≠0 := by rintro rfl; /-> b : Bin 0 r;  c : ∀ (s : ℝ), cl g a 0 s ≤ s * ch g a r;  l : ∀ (s : ℝ), ll g a 0 s ≤ s * (bl (dns g a) (dz g a) * ch g a r + lh g a r);  u : ¬(0 ≤ nu g a 0 ∧ 180000 ≤ 0);  v : ¬0 ≤ nu g a 0  ⊢ False -/ exact v hn
      rw [div_le_div_iff₀ (by unfold rr; positivity) p]; /-> ⊢ nu g a k * r ≤ nu g a k * rr k -/ nlinarith [b.2.1]
  have n : nu g a k/r≤ (ch g a r*ch g a r*dz g a-ZZ a)/r := by
    have := mmb (two c) (two c)
    --> this : mm (cl g a k 1) (-cl g a k (-1)) (cl g a k 1) (-cl g a k (-1)) ≤ ch g a r * ch g a r
    unfold nu; /-> ⊢ (mm (cl g a k 1) (-cl g a k (-1)) (cl g a k 1) (-cl g a k (-1)) * dz g a - ZZ a) / r ≤ … -/ gcongr
  have s (m:ℝ) (hm:0≤ m) : (if k<180000 then sof m (rr (k+1)^2) else 0)≤ softCoulomb m r := by
    split_ifs with u
    --> u : k < 180000  ⊢ sof m (rr (k + 1) ^ 2) ≤ softCoulomb m r
    · rw [sof,←softCoulomb_eq_boys]
      --> ⊢ softCoulomb m (rr (k + 1)) ≤ softCoulomb m r
      refine mul_le_mul_of_nonneg_left (intervalIntegral.integral_mono_on hm (Continuous.intervalIntegrable (by fun_prop) _ _) (Continuous.intervalIntegrable (by fun_prop) _ _) fun x _ => ?_) (by positivity)
      --> x : ℝ;  x✝ : x ∈ Set.Icc 0 m  ⊢ Real.exp (-x ^ 2 * rr (k + 1) ^ 2) ≤ Real.exp (-x ^ 2 * r ^ 2)
      have := b.2.2 u
      --> this : r ≤ rr (k + 1)
      simp only [neg_mul]; /-> ⊢ Real.exp (-(x ^ 2 * rr (k + 1) ^ 2)) ≤ Real.exp (-(x ^ 2 * r ^ 2)) -/ gcongr
    --> u : ¬k < 180000  ⊢ 0 ≤ softCoulomb m r
    · exact softCoulomb_nonneg hm _
  exact (add_le_add (add_le_add (d.trans n) (mmb (two c) (two l))) (mul_le_mul_of_nonneg_left (s _ (by positivity)) hq)).trans_eq (by unfold uu vv; /-> ⊢ (ch g a r * ch g a r * dz g a - ZZ a) / r + ch g a r * (bl (dns g a) (dz g a) * ch g a r + lh g a r) + dq g a * softCoulomb (1 / √(dw g + dv g a)) r = ch g a r ^ 2 * (dz g a / r + bl (dns g a) (dz g a)) + ch g a r * lh g a r + (dq g a * softCoulomb (1 / √(dw g + dv g a)) r - ZZ a / r) -/ ring)
lemma win (H:L.Facts) {g a r} (t) (hg:g<2) (ha:a<8) (p:0<r) (d:ℕ) : ∀k, rr (min k 180000)≤ r → (k<180000 → r≤ rr (k+2^d)) → WW d (min k 180000) t g a≤ FF t g a r := by
  induction d with
  | zero =>
    --> ⊢ ∀ (k : ℕ), rr (min k 180000) ≤ r → (k < 180000 → r ≤ rr (k + 2 ^ 0)) → WW 0 (min k 180000) t g a ≤ FF t g a r
    intro k l u
    --> k : ℕ;  l : rr (min k 180000) ≤ r;  u : k < 180000 → r ≤ rr (k + 2 ^ 0)
    rw [WW,if_pos rfl]
    --> ⊢ B0 (min k 180000) t g a ≤ FF t g a r
    exact binb H t hg ha ⟨p,l,fun h => by rw [min_eq_left (by omega)]; /-> h : min k 180000 < 180000  ⊢ r ≤ rr (k + 1) -/ exact u (by omega)⟩
  | succ d ih =>
    --> ih : ∀ (k : ℕ), rr (min k 180000) ≤ r → (k < 180000 → r ≤ rr (k + 2 ^ d)) → WW d (min k 180000) t g a ≤ FF t g a r
    --> ⊢ ∀ (k : ℕ), rr (min k 180000) ≤ r → (k < 180000 → r ≤ rr (k + 2 ^ (d + 1))) → WW (d + 1) (min k 180000) t g a ≤ FF t g a r
    intro k l u
    --> k : ℕ;  l : rr (min k 180000) ≤ r;  u : k < 180000 → r ≤ rr (k + 2 ^ (d + 1))
    rw [WW,if_neg (by omega),Nat.add_sub_cancel]
    --> ⊢ min (WW d (min k 180000) t g a) (WW d (min (min k 180000 + 2 ^ d) 180000) t g a) ≤ FF t g a r
    by_cases h:k<180000 → r≤ rr (k+2^d)
    --> h : k < 180000 → r ≤ rr (k + 2 ^ d)
    · exact (min_le_left _ _).trans (ih k l h)
    --> h : ¬(k < 180000 → r ≤ rr (k + 2 ^ d))
    push Not at h
    --> h : k < 180000 ∧ rr (k + 2 ^ d) < r
    rw [min_eq_left h.1.le]
    --> ⊢ min (WW d k t g a) (WW d (min (k + 2 ^ d) 180000) t g a) ≤ FF t g a r
    refine (min_le_right _ _).trans (ih _ (le_trans ?_ h.2.le) fun _ => (u h.1).trans_eq (by congr 1; /-> x✝ : k + 2 ^ d < 180000  ⊢ k + 2 ^ (d + 1) = k + 2 ^ d + 2 ^ d -/ ring))
    --> ⊢ rr (min (k + 2 ^ d) 180000) ≤ rr (k + 2 ^ d)
    unfold rr; gcongr; /-> ⊢ min (k + 2 ^ d) 180000 ≤ k + 2 ^ d -/ exact min_le_left _ _
def Seg (x s:ℕ) (p:ℝ) := (x:ℝ)≤ p*10000+524288 ∧ p*10000+524288≤ x+s
lemma ixe {g a k} (hg:g<2) (ha:a<8) (hk:k<3) : (iX g a k:ℝ)=XX g a k*10000+524288 ∧ |XX g a k|≤ 10 := by
  interval_cases g <;> interval_cases a <;> interval_cases k <;> norm_num [iX,XX,abs_le]
lemma segb {x s c:ℕ} {p q:ℝ} (h:Seg x s p) (e:(c:ℝ)=q*10000+524288) : (Nl x s c:ℝ)^2≤ (10000*(p-q))^2 ∧ (10000*(p-q))^2≤ (Nh x s c:ℝ)^2 := by
  have z (a b:ℕ) : ((a-b:ℕ):ℝ)=max ((a:ℝ)-b) 0 := by
    rcases le_total a b with h|h <;> simp [h]
  obtain ⟨l,u⟩ := h
  --> l : ↑x ≤ p * 10000 + 524288;  u : p * 10000 + 524288 ≤ ↑x + ↑s
  rw [←sq_abs (10000*(p-q))]
  --> ⊢ ↑(Nl x s c) ^ 2 ≤ |10000 * (p - q)| ^ 2 ∧ |10000 * (p - q)| ^ 2 ≤ ↑(Nh x s c) ^ 2
  constructor <;> apply pow_le_pow_left₀ (by positivity) <;> simp only [Nl,Nh,Nat.cast_add,Nat.cast_max,z] <;> grind
lemma nsq (p:Space) (g a) : ‖p-cen g a‖^2=(p 0-XX g a 0)^2+(p 1-XX g a 1)^2+(p 2-XX g a 2)^2 := by
  simp [EuclideanSpace.norm_sq_eq,Fin.sum_univ_three,cen]
lemma cube (H:L.Facts) {g} (t) (hg:g<2) (p:Space) (hp:∀a,0<‖p-cen g a‖) (d:ℕ) : ∀x y z,Nok t g d x y z=0 → Seg x (2^d) (p 0) → Seg y (2^d) (p 1) → Seg z (2^d) (p 2) → tg t g≤ ∑a∈range 8,FF t g a ‖p-cen g a‖ := by
  induction d using Nat.strong_induction_on with | _ d ih =>
  --> ih : ∀ m < d, ∀ (x y z : ℕ), Nok t g m x y z = 0 → Seg x (2 ^ m) (p.ofLp 0) → Seg y (2 ^ m) (p.ofLp 1) → Seg z (2 ^ m) (p.ofLp 2) → tg t g ≤ ∑ a ∈ range 8, FF t g a ‖p - cen g a‖
  intro x y z h X Y Z
  --> x y z : ℕ;  h : Nok t g d x y z = 0;  X : Seg x (2 ^ d) (p.ofLp 0);  Y : Seg y (2 ^ d) (p.ofLp 1)
  --> Z : Seg z (2 ^ d) (p.ofLp 2)
  rw [Nok] at h
  --> h : (if tg t g ≤ ∑ a ∈ range 8, WW d (min (Nk g a (2 ^ d) x y z) 180000) t g a ∧ ∀ a < 8, Nv g a (2 ^ d) x y z (Nk g a (2 ^ d) x y z) = 0 then 0 else if d < 3 then 1 else ∑ i ∈ range 2, ∑ j ∈ range 2, ∑ k ∈ range 2, Nok t g (d - 1) (x + i * 2 ^ (d - 1)) (y + j * 2 ^ (d - 1)) (z + k * 2 ^ (d - 1))) = 0
  split_ifs at h with c e
  --> c : tg t g ≤ ∑ a ∈ range 8, WW d (min (Nk g a (2 ^ d) x y z) 180000) t g a ∧ ∀ a < 8, Nv g a (2 ^ d) x y z (Nk g a (2 ^ d) x y z) = 0
  --> h : 0 = 0
  · refine c.1.trans (sum_le_sum fun a ha => ?_)
    --> a : ℕ;  ha : a ∈ range 8  ⊢ WW d (min (Nk g a (2 ^ d) x y z) 180000) t g a ≤ FF t g a ‖p - cen g a‖
    rw [mem_range] at ha
    --> ha : a < 8
    have v := c.2 a ha
    --> v : Nv g a (2 ^ d) x y z (Nk g a (2 ^ d) x y z) = 0
    generalize Nk g a (2^d) x y z=k at v ⊢
    --> k : ℕ;  v : Nv g a (2 ^ d) x y z k = 0  ⊢ WW d (min k 180000) t g a ≤ FF t g a ‖p - cen g a‖
    unfold Nv at v
    --> v : (if (2 * k) ^ 2 ≤ Nl x (2 ^ d) (iX g a 0) ^ 2 + Nl y (2 ^ d) (iX g a 1) ^ 2 + Nl z (2 ^ d) (iX g a 2) ^ 2 ∧ Nh x (2 ^ d) (iX g a 0) ^ 2 + Nh y (2 ^ d) (iX g a 1) ^ 2 + Nh z (2 ^ d) (iX g a 2) ^ 2 ≤ (2 * (k + 2 ^ d)) ^ 2 then 0 else 1) = 0
    split_ifs at v with w
    --> w : (2 * k) ^ 2 ≤ Nl x (2 ^ d) (iX g a 0) ^ 2 + Nl y (2 ^ d) (iX g a 1) ^ 2 + Nl z (2 ^ d) (iX g a 2) ^ 2 ∧ Nh x (2 ^ d) (iX g a 0) ^ 2 + Nh y (2 ^ d) (iX g a 1) ^ 2 + Nh z (2 ^ d) (iX g a 2) ^ 2 ≤ (2 * (k + 2 ^ d)) ^ 2
    --> v : 0 = 0
    have A := segb X (ixe (k:=0) hg ha (by omega)).1
    --> A : ↑(Nl x (2 ^ d) (iX g a 0)) ^ 2 ≤ (10000 * (p.ofLp 0 - XX g a 0)) ^ 2 ∧ (10000 * (p.ofLp 0 - XX g a 0)) ^ 2 ≤ ↑(Nh x (2 ^ d) (iX g a 0)) ^ 2
    have B := segb Y (ixe (k:=1) hg ha (by omega)).1
    --> B : ↑(Nl y (2 ^ d) (iX g a 1)) ^ 2 ≤ (10000 * (p.ofLp 1 - XX g a 1)) ^ 2 ∧ (10000 * (p.ofLp 1 - XX g a 1)) ^ 2 ≤ ↑(Nh y (2 ^ d) (iX g a 1)) ^ 2
    have C := segb Z (ixe (k:=2) hg ha (by omega)).1
    --> C : ↑(Nl z (2 ^ d) (iX g a 2)) ^ 2 ≤ (10000 * (p.ofLp 2 - XX g a 2)) ^ 2 ∧ (10000 * (p.ofLp 2 - XX g a 2)) ^ 2 ≤ ↑(Nh z (2 ^ d) (iX g a 2)) ^ 2
    have n := nsq p g a
    --> n : ‖p - cen g a‖ ^ 2 = (p.ofLp 0 - XX g a 0) ^ 2 + (p.ofLp 1 - XX g a 1) ^ 2 + (p.ofLp 2 - XX g a 2) ^ 2
    rify at w
    --> w : (2 * ↑k) ^ 2 ≤ ↑(Nl x (2 ^ d) (iX g a 0)) ^ 2 + ↑(Nl y (2 ^ d) (iX g a 1)) ^ 2 + ↑(Nl z (2 ^ d) (iX g a 2)) ^ 2 ∧ ↑(Nh x (2 ^ d) (iX g a 0)) ^ 2 + ↑(Nh y (2 ^ d) (iX g a 1)) ^ 2 + ↑(Nh z (2 ^ d) (iX g a 2)) ^ 2 ≤ (2 * (↑k + 2 ^ d)) ^ 2
    refine win H t hg ha (hp a) d k (le_trans (b:=rr k) (by unfold rr; gcongr; exact min_le_left _ _) ?_) fun _ => ?_
    --> ⊢ rr k ≤ ‖p - cen g a‖
    · apply le_of_sq_le_sq _ (norm_nonneg _)
      --> ⊢ rr k ^ 2 ≤ ‖p - cen g a‖ ^ 2
      unfold rr; /-> ⊢ (↑k / 5000) ^ 2 ≤ ‖p - cen g a‖ ^ 2 -/ linarith [A.1,B.1,C.1,w.1]
    --> x✝ : k < 180000  ⊢ ‖p - cen g a‖ ≤ rr (k + 2 ^ d)
    · apply le_of_sq_le_sq _ (rr0 _)
      --> ⊢ ‖p - cen g a‖ ^ 2 ≤ rr (k + 2 ^ d) ^ 2
      unfold rr; push_cast; /-> ⊢ ‖p - cen g a‖ ^ 2 ≤ ((↑k + 2 ^ d) / 5000) ^ 2 -/ linarith [A.2,B.2,C.2,w.2]
  --> c : ¬(tg t g ≤ ∑ a ∈ range 8, WW d (min (Nk g a (2 ^ d) x y z) 180000) t g a ∧ ∀ a < 8, Nv g a (2 ^ d) x y z (Nk g a (2 ^ d) x y z) = 0)
  --> e : ¬d < 3
  --> h : ∑ i ∈ range 2, ∑ j ∈ range 2, ∑ k ∈ range 2, Nok t g (d - 1) (x + i * 2 ^ (d - 1)) (y + j * 2 ^ (d - 1)) (z + k * 2 ^ (d - 1)) = 0
  · obtain ⟨m,rfl⟩ : ∃m,d=m+1 := ⟨d-1,by omega⟩
    have sp {x q} (s:Seg x (2^(m+1)) q) : ∃i∈range 2,Seg (x+i*2^m) (2^m) q := by
      unfold Seg at *
      --> ih : ∀ m_1 < m + 1, ∀ (x y z : ℕ), Nok t g m_1 x y z = 0 → ↑x ≤ p.ofLp 0 * 10000 + 524288 ∧ p.ofLp 0 * 10000 + 524288 ≤ ↑x + ↑(2 ^ m_1) → ↑y ≤ p.ofLp 1 * 10000 + 524288 ∧ p.ofLp 1 * 10000 + 524288 ≤ ↑y + ↑(2 ^ m_1) → ↑z ≤ p.ofLp 2 * 10000 + 524288 ∧ p.ofLp 2 * 10000 + 524288 ≤ ↑z + ↑(2 ^ m_1) → …
      --> X : ↑x✝ ≤ p.ofLp 0 * 10000 + 524288 ∧ p.ofLp 0 * 10000 + 524288 ≤ ↑x✝ + ↑(2 ^ (m + 1))
      --> Y : ↑y ≤ p.ofLp 1 * 10000 + 524288 ∧ p.ofLp 1 * 10000 + 524288 ≤ ↑y + ↑(2 ^ (m + 1))
      --> Z : ↑z ≤ p.ofLp 2 * 10000 + 524288 ∧ p.ofLp 2 * 10000 + 524288 ≤ ↑z + ↑(2 ^ (m + 1))
      --> s : ↑x ≤ q * 10000 + 524288 ∧ q * 10000 + 524288 ≤ ↑x + ↑(2 ^ (m + 1))
      --> ⊢ ∃ i ∈ range 2, ↑(x + i * 2 ^ m) ≤ q * 10000 + 524288 ∧ q * 10000 + 524288 ≤ ↑(x + i * 2 ^ m) + ↑(2 ^ m)
      push_cast [pow_succ] at s
      --> s : ↑x ≤ q * 10000 + 524288 ∧ q * 10000 + 524288 ≤ ↑x + 2 ^ m * 2
      rcases le_total (q*10000+524288) (x+2^m) with h|h
      --> h : q * 10000 + 524288 ≤ ↑x + 2 ^ m
      · refine ⟨0,by simp,?_,?_⟩ <;> push_cast <;> linarith [s.1]
      --> h : ↑x + 2 ^ m ≤ q * 10000 + 524288
      · refine ⟨1,by simp,?_,?_⟩ <;> push_cast <;> linarith [s.2]
    obtain ⟨i,a,X⟩ := sp X
    --> i : ℕ;  a : i ∈ range 2;  X : Seg (x + i * 2 ^ m) (2 ^ m) (p.ofLp 0)
    obtain ⟨j,b,Y⟩ := sp Y
    --> j : ℕ;  b : j ∈ range 2;  Y : Seg (y + j * 2 ^ m) (2 ^ m) (p.ofLp 1)
    obtain ⟨k,c,Z⟩ := sp Z
    --> k : ℕ;  c : k ∈ range 2;  Z : Seg (z + k * 2 ^ m) (2 ^ m) (p.ofLp 2)
    simp only [sum_eq_zero_iff,Nat.add_sub_cancel] at h
    --> h : ∀ i ∈ range 2, ∀ i_1 ∈ range 2, ∀ i_2 ∈ range 2, Nok t g m (x + i * 2 ^ m) (y + i_1 * 2 ^ m) (z + i_2 * 2 ^ m) = 0
    exact ih m (by omega) _ _ _ (h i a j b k c) X Y Z
lemma every (H:L.Facts) {g t} (hg:g<2) (ht:t<2) : ∀ᵐp:Space,tg t g≤ ∑a∈range 8,FF t g a ‖p-cen g a‖ := by
  filter_upwards [ae_all_iff.2 fun a:ℕ => Measure.ae_ne volume (cen g a)] with p h
  --> p : Space;  h : ∀ (i : ℕ), p ≠ cen g i
  have hp (a) : 0<‖p-cen g a‖ := norm_pos_iff.2 (sub_ne_zero.2 (h a))
  have F := H.2.1 g hg t ht
  --> F : Nok t g 20 0 0 0 = 0 ∧ tg t g ≤ ∑ a ∈ range 8, B0 180000 t g a
  by_cases c:∀k,|p k|≤ 50
  --> c : ∀ (k : Fin 3), |p.ofLp k| ≤ 50
  · have s (k) : Seg 0 (2^20) (p k) := by
      have := abs_le.1 (c k)
      --> this : -50 ≤ p.ofLp k ∧ p.ofLp k ≤ 50
      constructor <;> push_cast <;> linarith [this.1,this.2]
    exact cube H t hg p hp 20 0 0 0 F.1 (s 0) (s 1) (s 2)
  --> c : ¬∀ (k : Fin 3), |p.ofLp k| ≤ 50
  push Not at c
  --> c : ∃ k, 50 < |p.ofLp k|
  obtain ⟨k,c⟩ := c
  --> k : Fin 3;  c : 50 < |p.ofLp k|
  refine F.2.trans (sum_le_sum fun a ha => binb H t hg (mem_range.1 ha) ⟨hp a,?_,by simp⟩)
  --> a : ℕ;  ha : a ∈ range 8  ⊢ rr 180000 ≤ ‖p - cen g a‖
  have A := (ixe hg (mem_range.1 ha) k.2).2
  --> A : |XX g a ↑k| ≤ 10
  have B : |p k-cen g a k|≤ ‖p-cen g a‖ := PiLp.norm_apply_le (p-cen g a) k
  rw [show cen g a k=XX g a k by fin_cases k <;> rfl] at B
  --> B : |p.ofLp k - XX g a ↑k| ≤ ‖p - cen g a‖
  unfold rr; push_cast; /-> ⊢ 180000 / 5000 ≤ ‖p - cen g a‖ -/ linarith [abs_sub_abs_le_abs_sub (p k) (XX g a k)]
end
end

-- Module V
section
noncomputable section
open QM Numerics Finset MeasureTheory
lemma locid {c u:Space→ℝ} (hc:Trial c) (hd:∀k,Trial (pd (unit k) c)) (D:Differentiable ℝ c) (hu:Test u) : ∫x,gradSq (fun y=>c y*u y) x = ∫x,(c x^2*gradSq u x-c x*lap c x*u x^2) := by
  have t := hu.trial
  --> t : Trial u
  have r1 (f:Space→ℝ) (h:Trial f) (k) : Integrable fun x=>pd (unit k) f x^2 := by fun_prop
  have r2 (f:Space→ℝ) (h:Trial f) (k) : Integrable fun x=>pd (unit k) c x*pd (unit k) f x := by fun_prop
  have du : Differentiable ℝ u := hu.smooth.differentiable (by simp)
  simp only [gradSq,lap,mul_sum,sum_mul,←sum_sub_distrib]
  --> ⊢ ∫ (x : Space), ∑ k, pd (unit k) (fun y => c y * u y) x ^ 2 = ∫ (x : Space), ∑ x_1, (c x ^ 2 * pd (unit x_1) u x ^ 2 - c x * pd (unit x_1) (pd (unit x_1) c) x * u x ^ 2)
  rw [integral_finsetSum _ (by intros; exact r1 _ (by fun_prop) _),integral_finsetSum _ (by intro k _; have := hd k; /-> k : Fin 3;  a✝ : k ∈ univ;  this : Trial (pd (unit k) c)  ⊢ Integrable (fun x => c x ^ 2 * pd (unit k) u x ^ 2 - c x * pd (unit k) (pd (unit k) c) x * u x ^ 2) volume -/ fun_prop)]
  --> ⊢ ∑ i, ∫ (a : Space), pd (unit i) (fun y => c y * u y) a ^ 2 = ∑ i, ∫ (a : Space), c a ^ 2 * pd (unit i) u a ^ 2 - c a * pd (unit i) (pd (unit i) c) a * u a ^ 2
  refine sum_congr rfl fun k _ => ?_
  --> k : Fin 3;  x✝ : k ∈ univ
  --> ⊢ ∫ (a : Space), pd (unit k) (fun y => c y * u y) a ^ 2 = ∫ (a : Space), c a ^ 2 * pd (unit k) u a ^ 2 - c a * pd (unit k) (pd (unit k) c) a * u a ^ 2
  have d := hd k
  --> d : Trial (pd (unit k) c)
  have B := by_parts (f:=pd (unit k) c) (g:=fun x=>c x*(u x*u x)) (by fun_prop) (by fun_prop) (unit k)
  --> B : ∫ (x : Space), pd (unit k) c x * pd (unit k) (fun x => c x * (u x * u x)) x = -∫ (x : Space), pd (unit k) (pd (unit k) c) x * (c x * (u x * u x))
  rw [eq_neg_iff_add_eq_zero,←integral_add (r2 _ (by fun_prop) _) (by fun_prop)] at B
  --> B : ∫ (a : Space), pd (unit k) c a * pd (unit k) (fun x => c x * (u x * u x)) a + pd (unit k) (pd (unit k) c) a * (c a * (u a * u a)) = 0
  rw [←sub_eq_zero,←integral_sub (r1 _ (by fun_prop) _) (by fun_prop),←B]
  --> ⊢ ∫ (a : Space), … - (c a ^ 2 * pd (unit k) u a ^ 2 - …) = ∫ (a : Space), pd (unit k) c a * pd (unit k) (fun x => c x * (u x * u x)) a + pd (unit k) (pd (unit k) c) a * (c a * (u a * u a))
  congr 1; ext x
  --> x : Space
  --> ⊢ pd (unit k) (fun y => c y * u y) x ^ 2 - (c x ^ 2 * pd (unit k) u x ^ 2 - c x * pd (unit k) (pd (unit k) c) x * u x ^ 2) = pd (unit k) c x * pd (unit k) (fun x => c x * (u x * u x)) x + pd (unit k) (pd (unit k) c) x * (c x * (u x * u x))
  simp (disch:=fun_prop) only [pd_mul]; /-> ⊢ (pd (unit k) c x * u x + c x * pd (unit k) u x) ^ 2 - … = pd (unit k) c x * (pd (unit k) c x * (u x * u x) + c x * (pd (unit k) u x * u x + u x * pd (unit k) u x)) + … -/ ring
def CC (g a:ℕ) (x:Space) := ch g a ‖x-cen g a‖
lemma ccp (H:L.Facts) {g a} (hg:g<2) (ha:a<8) : Trial (CC g a) ∧ ContDiff ℝ (⊤:ℕ∞) (CC g a) ∧ (∀k,Trial (pd (unit k) (CC g a))) ∧ ∀x,lap (CC g a) x=2*lh g a ‖x-cen g a‖ := by
  have P (j:Fin 10) := (H.1 g hg a ha).2.2.2.2.2 j j.2
  --> P : ∀ (j : Fin 10), 0 < dal g a ↑j
  let b (j:Fin 10) := gto (dal g a j) (cen g a) 0
  have e : CC g a=fun x=>∑j:Fin 10,dc g a j*b j x := by ext x; /-> x : Space  ⊢ CC g a x = ∑ j, dc g a ↑j * b j x -/ simp [CC,ch,sum_range,b,gto]
  have t (j) : Trial (b j) := by have := P j; unfold b; /-> this : 0 < dal g a ↑j  ⊢ Trial (gto (dal g a ↑j) (cen g a) 0) -/ fun_prop (disch:=assumption)
  have t' (k j) : Trial (pd (unit k) (b j)) := by have := P j; unfold b; /-> this : 0 < dal g a ↑j  ⊢ Trial (pd (unit k) (gto (dal g a ↑j) (cen g a) 0)) -/ fun_prop (disch:=assumption)
  have s (z c l) : ContDiff ℝ (⊤:ℕ∞) (gto z c l) := by fun_prop
  have d (z c l) : Differentiable ℝ (gto z c l) := (s z c l).differentiable (by simp)
  have lin (f:Fin 10→Space→ℝ) (h:∀j,Differentiable ℝ (f j)) (v) : pd v (fun x=>∑j:Fin 10,dc g a j*f j x)=fun x=>∑j:Fin 10,dc g a j*pd v (f j) x := by
    ext x; rw [pd_sum _ (fun j _=>(h j x).const_mul _)]; /-> x : Space  ⊢ ∑ i, pd v (fun y => dc g a ↑i * f i y) x = ∑ j, dc g a ↑j * pd v (f j) x -/ simp only [pd_const_mul]
  have l1 := lin b fun j=>d _ _ _
  --> l1 : ∀ (v : Space), (pd v fun x => ∑ j, dc g a ↑j * b j x) = fun x => ∑ j, dc g a ↑j * pd v (b j) x
  have l2 (k) := lin (fun j=>pd (unit k) (b j)) fun j=>by simp only [b,pd_gto]; /-> k : Fin 3;  j : Fin 10  ⊢ Differentiable ℝ fun x => ↑(0 k) * gto (dal g a ↑j) (cen g a) (Function.update 0 k (0 k - 1)) x - 2 * dal g a ↑j * gto (dal g a ↑j) (cen g a) (Function.update 0 k (0 k + 1)) x -/ exact ((d _ _ _).const_mul _).sub ((d _ _ _).const_mul _)
  --> l2 : ∀ (k : Fin 3) (v : Space), (pd v fun x => ∑ j, dc g a ↑j * pd (unit k) (b j) x) = fun x => ∑ j, dc g a ↑j * pd v (pd (unit k) (b j)) x
  rw [e]
  --> ⊢ (Trial fun x => ∑ j, dc g a ↑j * b j x) ∧ (ContDiff ℝ ↑⊤ fun x => ∑ j, dc g a ↑j * b j x) ∧ (∀ (k : Fin 3), Trial (pd (unit k) fun x => ∑ j, dc g a ↑j * b j x)) ∧ ∀ (x : Space), lap (fun x => ∑ j, dc g a ↑j * b j x) x = 2 * lh g a ‖x - cen g a‖
  refine ⟨by clear_value b; fun_prop,by unfold b; fun_prop,fun k=>by rw [l1]; have := t' k; clear_value b; fun_prop,fun x=>?_⟩
  --> x : Space
  simp only [lap,l1,l2]
  --> ⊢ ∑ x_1, ∑ j, dc g a ↑j * pd (unit x_1) (pd (unit x_1) (b j)) x = 2 * lh g a ‖x - cen g a‖
  rw [sum_comm,lh,sum_range,mul_sum]
  --> ⊢ ∑ y, ∑ x_1, dc g a ↑y * pd (unit x_1) (pd (unit x_1) (b y)) x = ∑ i, 2 * (dc g a ↑i * (2 * dal g a ↑i ^ 2 * ‖x - cen g a‖ ^ 2 - 3 * dal g a ↑i) * Real.exp (-dal g a ↑i * ‖x - cen g a‖ ^ 2))
  refine sum_congr rfl fun j _=>?_
  --> j : Fin 10;  x✝ : j ∈ univ
  --> ⊢ ∑ x_1, dc g a ↑j * pd (unit x_1) (pd (unit x_1) (b j)) x = 2 * (dc g a ↑j * (2 * dal g a ↑j ^ 2 * ‖x - cen g a‖ ^ 2 - 3 * dal g a ↑j) * Real.exp (-dal g a ↑j * ‖x - cen g a‖ ^ 2))
  rw [←mul_sum]
  --> ⊢ dc g a ↑j * ∑ i, pd (unit i) (pd (unit i) (b j)) x = …
  change _*lap (gto _ _ _) x=_
  --> ⊢ dc g a ↑j * lap (gto (dal g a ↑j) (cen g a) 0) x = …
  rw [lap_gto]
  --> ⊢ dc g a ↑j * (fun x => ∑ k, (↑(0 k) * (↑(0 k) - 1) * gto (dal g a ↑j) (cen g a) (Function.update 0 k (0 k - 2)) x - 2 * dal g a ↑j * (2 * ↑(0 k) + 1) * gto (dal g a ↑j) (cen g a) 0 x + 4 * dal g a ↑j ^ 2 * gto (dal g a ↑j) (cen g a) (Function.update 0 k (0 k + 2)) x)) x = …
  simp only [gto,nsq]
  simp [Fin.sum_univ_three,Fin.prod_univ_three,cen]; ring
def orb (g a:ℕ) (q:ℕ×ℤ×ℕ) (x:Space) := hydrogenState (dz g a) q (x-cen g a)*CC g a x
def wt (g a:ℕ) (q:ℕ×ℤ×ℕ) := bohrLevel (dz g a) (dns g a)-bohrLevel (dz g a) (q.2.2+q.1)
lemma atomB (H:L.Facts) {g a} (hg:g<2) (ha:a<8) {u:Space→ℝ} (hu:Test u) :
    Integrable (fun x=>CC g a x^2*gradSq u x/2-uu g a ‖x-cen g a‖*u x^2) ∧
    0≤ (∫x,CC g a x^2*gradSq u x/2-uu g a ‖x-cen g a‖*u x^2)+∑q∈hydrogenShells (dns g a),wt g a q*(∫x,orb g a q x*u x)^2 := by
  obtain ⟨t,s,d,l⟩ := ccp H hg ha
  --> t : Trial (CC g a);  s : ContDiff ℝ (↑⊤) (CC g a);  d : ∀ (k : Fin 3), Trial (pd (unit k) (CC g a))
  --> l : ∀ (x : Space), lap (CC g a) x = 2 * lh g a ‖x - cen g a‖
  have tu := hu.trial
  --> tu : Trial u
  have T : Test fun x=>CC g a x*u x := ⟨s.mul hu.smooth,hu.compact.mul_left⟩
  have B := hydrogen_shells (H.1 g hg a ha).2.1 (cen g a) (dns g a) T
  --> B : (bohrLevel (dz g a) (dns g a) * ∫ (x : Space), (CC g a x * u x) ^ 2) - ∑ q ∈ hydrogenShells (dns g a), (bohrLevel (dz g a) (dns g a) - bohrLevel (dz g a) (q.2.2 + q.1)) * (∫ (x : Space), hydrogenState (dz g a) q (x - cen g a) * (CC g a x * u x)) ^ 2 ≤ form₁ (fun x => -dz g a / ‖x - cen g a‖) (fun x => CC g a x * u x) fun x => CC g a x * u x
  rw [form₁_self (by fun_prop) T.trial,locid t d (s.differentiable (by simp)) hu] at B
  --> B : … ≤ (∫ (x : Space), CC g a x ^ 2 * gradSq u x - CC g a x * lap (CC g a) x * u x ^ 2) / 2 + ∫ (x : Space), -dz g a / ‖x - cen g a‖ * (CC g a x * u x) ^ 2
  have e (x) : CC g a x^2*gradSq u x/2-uu g a ‖x-cen g a‖*u x^2=(CC g a x^2*gradSq u x-CC g a x*lap (CC g a) x*u x^2)/2+ -dz g a/‖x-cen g a‖*(CC g a x*u x)^2-bohrLevel (dz g a) (dns g a)*(CC g a x*u x)^2 := by
    rw [l]; unfold uu CC bl bohrLevel; ring
  simp only [e]
  --> ⊢ Integrable (fun x => (CC g a x ^ 2 * gradSq u x - CC g a x * lap (CC g a) x * u x ^ 2) / 2 + -dz g a / ‖x - cen g a‖ * (CC g a x * u x) ^ 2 - bohrLevel (dz g a) (dns g a) * (CC g a x * u x) ^ 2) volume ∧ 0 ≤ (∫ (x : Space), (CC g a x ^ 2 * gradSq u x - CC g a x * lap (CC g a) x * u x ^ 2) / 2 + -dz g a / ‖x - cen g a‖ * (CC g a x * u x) ^ 2 - bohrLevel (dz g a) (dns g a) * (CC g a x * u x) ^ 2) + …
  have i : Integrable fun x=>(CC g a x^2*gradSq u x-CC g a x*lap (CC g a) x*u x^2)/2 := by unfold gradSq lap; /-> ⊢ Integrable (fun x => (CC g a x ^ 2 * ∑ k, pd (unit k) u x ^ 2 - (CC g a x * ∑ k, pd (unit k) (pd (unit k) (CC g a)) x) * u x ^ 2) / 2) volume -/ fun_prop
  have j : Integrable fun x=> -dz g a/‖x-cen g a‖*(CC g a x*u x)^2 := by fun_prop
  refine ⟨(i.add j).sub (by fun_prop),?_⟩
  --> ⊢ 0 ≤ (∫ (x : Space), (CC g a x ^ 2 * gradSq u x - CC g a x * lap (CC g a) x * u x ^ 2) / 2 + -dz g a / ‖x - cen g a‖ * (CC g a x * u x) ^ 2 - bohrLevel (dz g a) (dns g a) * (CC g a x * u x) ^ 2) + ∑ q ∈ hydrogenShells (dns g a), wt g a q * (∫ (x : Space), orb g a q x * u x) ^ 2
  rw [integral_sub (by exact i.add j) (by fun_prop),integral_add i j,integral_div,integral_const_mul]
  --> ⊢ 0 ≤ (((∫ (a_1 : Space), CC g a a_1 ^ 2 * gradSq u a_1 - CC g a a_1 * lap (CC g a) a_1 * u a_1 ^ 2) / 2 + ∫ (a_1 : Space), -dz g a / ‖a_1 - cen g a‖ * (CC g a a_1 * u a_1) ^ 2) - bohrLevel (dz g a) (dns g a) * ∫ (a_1 : Space), (CC g a a_1 * u a_1) ^ 2) + …
  simp only [orb,wt,mul_assoc] at B ⊢
  --> B : … ≤ (∫ (x : Space), CC g a x ^ 2 * gradSq u x - CC g a x * (lap (CC g a) x * u x ^ 2)) / 2 + …
  --> ⊢ 0 ≤ (((∫ (a_1 : Space), CC g a a_1 ^ 2 * gradSq u a_1 - CC g a a_1 * (lap (CC g a) a_1 * u a_1 ^ 2)) / 2 + …) - …) + ∑ q ∈ hydrogenShells (dns g a), (bohrLevel (dz g a) (dns g a) - bohrLevel (dz g a) (q.2.2 + q.1)) * (∫ (x : Space), hydrogenState (dz g a) q (x - cen g a) * (CC g a x * u x)) ^ 2
  linarith
lemma lowerB (H:L.Facts) {g} (hg:g<2) : lo g≤ (molecule 22 11 (nucleiOf 8 ZZ (XX g))).groundEnergy := by
  have P (a) (h:a∈range 8) := H.1 g hg a (mem_range.1 h)
  --> P : ∀ a ∈ range 8, 0 < dw g ∧ 0 < dz g a ∧ 0 < dv g a ∧ 0 ≤ dq g a ∧ 0 ≤ nu g a 0 ∧ ∀ j < 10, 0 < dal g a j
  obtain ⟨v,ev⟩ : ∃v:Space→ℝ,v=fun x=>∑a∈range 8,vv g a ‖x-cen g a‖ := ⟨_,rfl⟩
  have W : Weight v := by rw [ev]; unfold vv; /-> ⊢ Weight fun x => ∑ a ∈ range 8, (dq g a * softCoulomb (1 / √(dw g + dv g a)) ‖x - cen g a‖ - ZZ a / ‖x - cen g a‖) -/ fun_prop
  let S := (range 8).sigma fun a=>hydrogenShells (dns g a)
  have part : ∀ᵐx:Space,∑a∈range 8,CC g a x^2≤ 1 := by simpa [tg,FF,CC] using every H hg (t:=1) (by omega)
  have one (u) (hu:Test u) : de g*∫x,u x^2≤ form₁ v u u+∑i∈S,wt g i.1 i.2*(∫x,orb g i.1 i.2 x*u x)^2 := by
    have t := hu.trial
    --> t : Trial u
    have A (a) (h:a∈range 8) := atomB H hg (mem_range.1 h) hu
    --> A : ∀ a ∈ range 8, Integrable (fun x => CC g a x ^ 2 * gradSq u x / 2 - uu g a ‖x - cen g a‖ * u x ^ 2) volume ∧ 0 ≤ (∫ (x : Space), CC g a x ^ 2 * gradSq u x / 2 - uu g a ‖x - cen g a‖ * u x ^ 2) + ∑ q ∈ hydrogenShells (dns g a), wt g a q * (∫ (x : Space), orb g a q x * u x) ^ 2
    have B := sum_nonneg fun a h=>(A a h).2
    --> B : 0 ≤ ∑ i ∈ range 8, ((∫ (x : Space), CC g i x ^ 2 * gradSq u x / 2 - uu g i ‖x - cen g i‖ * u x ^ 2) + ∑ q ∈ hydrogenShells (dns g i), wt g i q * (∫ (x : Space), orb g i q x * u x) ^ 2)
    rw [sum_add_distrib,←integral_finsetSum _ fun a h=>(A a h).1] at B
    --> B : 0 ≤ (∫ (a : Space), ∑ i ∈ range 8, (CC g i a ^ 2 * gradSq u a / 2 - uu g i ‖a - cen g i‖ * u a ^ 2)) + ∑ x ∈ range 8, ∑ q ∈ hydrogenShells (dns g x), wt g x q * (∫ (x_1 : Space), orb g x q x_1 * u x_1) ^ 2
    have G : Integrable (gradSq u) := by unfold gradSq; /-> ⊢ Integrable (fun x => ∑ k, pd (unit k) u x ^ 2) volume -/ fun_prop
    have C := integral_mono_ae (g:=fun x=>gradSq u x/2+v x*u x^2-de g*u x^2) (integrable_finsetSum _ fun a h=>(A a h).1) (by fun_prop) (by
      --> ⊢ (fun a => ∑ i ∈ range 8, (CC g i a ^ 2 * gradSq u a / 2 - uu g i ‖a - cen g i‖ * u a ^ 2)) ≤ᵐ[volume] fun x => gradSq u x / 2 + v x * u x ^ 2 - de g * u x ^ 2
      filter_upwards [part,every H hg (t:=0) (by omega)] with x p q
      --> x : Space;  p : ∑ a ∈ range 8, CC g a x ^ 2 ≤ 1;  q : tg 0 g ≤ ∑ a ∈ range 8, FF 0 g a ‖x - cen g a‖
      --> ⊢ ∑ i ∈ range 8, (CC g i x ^ 2 * gradSq u x / 2 - uu g i ‖x - cen g i‖ * u x ^ 2) ≤ …
      simp only [tg,FF,if_true,sum_add_distrib] at q
      --> q : de g ≤ ∑ x_1 ∈ range 8, uu g x_1 ‖x - cen g x_1‖ + ∑ x_1 ∈ range 8, vv g x_1 ‖x - cen g x_1‖
      simp only [ev,sum_sub_distrib,←sum_div,←sum_mul]
      --> ⊢ (∑ i ∈ range 8, CC g i x ^ 2) * gradSq u x / 2 - (∑ i ∈ range 8, uu g i ‖x - cen g i‖) * u x ^ 2 ≤ gradSq u x / 2 + (∑ a ∈ range 8, vv g a ‖x - cen g a‖) * u x ^ 2 - de g * u x ^ 2
      have : 0≤ gradSq u x := by unfold gradSq; /-> ⊢ 0 ≤ ∑ k, pd (unit k) u x ^ 2 -/ positivity
      nlinarith [sq_nonneg (u x)])
    --> C : ∫ (x : Space), ∑ i ∈ range 8, (CC g i x ^ 2 * gradSq u x / 2 - uu g i ‖x - cen g i‖ * u x ^ 2) ≤ ∫ (x : Space), gradSq u x / 2 + v x * u x ^ 2 - de g * u x ^ 2
    rw [integral_sub (by fun_prop) (by fun_prop),integral_add (by fun_prop) (by fun_prop),integral_div,integral_const_mul] at C
    --> C : … ≤ ((∫ (a : Space), gradSq u a) / 2 + ∫ (a : Space), v a * u a ^ 2) - de g * ∫ (a : Space), u a ^ 2
    rw [form₁_self W t,sum_sigma]; dsimp only; /-> ⊢ de g * ∫ (x : Space), u x ^ 2 ≤ ((∫ (x : Space), gradSq u x) / 2 + ∫ (x : Space), v x * u x ^ 2) + ∑ a ∈ range 8, ∑ s ∈ hydrogenShells (dns g a), wt g a s * (∫ (x : Space), orb g a s x * u x) ^ 2 -/ linarith
  have w (i) (h:i∈S) : 0≤ wt g i.1 i.2 := by
    obtain ⟨a,b⟩ := mem_sigma.1 h
    --> a : i.fst ∈ range 8;  b : i.snd ∈ hydrogenShells (dns g i.fst)
    have z := (P _ a).2.1
    --> z : 0 < dz g i.fst
    have := (mem_filter.1 b).2.2.le
    --> this : i.snd.2.2 + i.snd.1 ≤ dns g i.fst
    unfold wt bohrLevel; rw [sub_nonneg]; /-> ⊢ -(dz g i.fst / (↑(i.snd.2.2 + i.snd.1) + 1)) ^ 2 / 2 ≤ -(dz g i.fst / (↑(dns g i.fst) + 1)) ^ 2 / 2 -/ gcongr
  have o (i) (h:i∈S) : Rapid (orb g i.1 i.2) ∧ ∫x,orb g i.1 i.2 x^2≤ 1 := by
    obtain ⟨a,b⟩ := mem_sigma.1 h
    --> a : i.fst ∈ range 8;  b : i.snd ∈ hydrogenShells (dns g i.fst)
    have z := (P _ a).2.1
    --> z : 0 < dz g i.fst
    have t := trial_hydrogenState z b
    --> t : Trial (hydrogenState (dz g i.fst) i.snd)
    have c := (ccp H hg (mem_range.1 a)).1
    --> c : Trial (CC g i.fst)
    have n := hydrogenState_orthonormal z b b
    --> n : ∫ (x : Space), hydrogenState (dz g i.fst) i.snd x * hydrogenState (dz g i.fst) i.snd x = if i.snd = i.snd then 1 else 0
    rw [if_pos rfl,←integral_sub_right_eq_self _ (cen g i.1)] at n
    --> n : ∫ (x : Space), hydrogenState (dz g i.fst) i.snd (x - cen g i.fst) * hydrogenState (dz g i.fst) i.snd (x - cen g i.fst) ∂volume = 1
    have t' : Trial fun x=>hydrogenState (dz g i.1) i.2 (x-cen g i.1) := by fun_prop
    have r : Trial (orb g i.1 i.2) := by unfold orb; /-> ⊢ Trial fun x => hydrogenState (dz g i.fst) i.snd (x - cen g i.fst) * CC g i.fst x -/ fun_prop
    refine ⟨r.rapid,le_of_le_of_eq (integral_mono_ae (by fun_prop) (by fun_prop) ?_) n⟩
    --> ⊢ (fun x => orb g i.fst i.snd x ^ 2) ≤ᵐ[volume] fun x => hydrogenState (dz g i.fst) i.snd (x - cen g i.fst) * hydrogenState (dz g i.fst) i.snd (x - cen g i.fst)
    filter_upwards [part] with x p
    --> x : Space;  p : ∑ a ∈ range 8, CC g a x ^ 2 ≤ 1  ⊢ orb g i.fst i.snd x ^ 2 ≤ …
    have := (single_le_sum (fun a _=>sq_nonneg (CC g a x)) a).trans p
    --> this : CC g i.fst x ^ 2 ≤ 1
    unfold orb; /-> ⊢ (… * CC g i.fst x) ^ 2 ≤ … * hydrogenState (dz g i.fst) i.snd (x - cen g i.fst) -/ nlinarith [sq_nonneg (hydrogenState (dz g i.1) i.2 (x-cen g i.1))]
  have tr : ∑i∈S,wt g i.1 i.2*∫x,orb g i.1 i.2 x^2≤ trc g := by
    refine (sum_le_sum fun i h=>mul_le_of_le_one_right (w i h) (o i h).2).trans_eq ?_
    --> ⊢ ∑ i ∈ S, wt g i.fst i.snd = trc g
    simp only [S,sum_sigma,sum_hydrogenShells]; /-> ⊢ ∑ x ∈ range 8, ∑ l ∈ range (dns g x), ∑ k ∈ range (2 * l + 1), ∑ j ∈ range (dns g x - l), wt g x (l, ↑k - ↑l, j) = trc g -/ rfl
  have R := regular_molecule 22 11 (nucleiOf 8 ZZ (XX g))
  --> R : Regular (molecule 22 11 (nucleiOf 8 ZZ (XX g)))
  rw [R.le_groundEnergy_iff_states]
  --> ⊢ ∀ (ψ : (Fin 22 → Space) → ℝ), ….IsState ψ → lo g ≤ (molecule 22 11 (nucleiOf 8 ZZ (XX g))).energy ψ
  rintro ψ ⟨s,c,p,n⟩
  --> ψ : (Fin 22 → Space) → ℝ;  s : ContDiff ℝ (↑⊤) ψ;  c : HasCompactSupport ψ
  --> p : (molecule 22 11 (nucleiOf 8 ZZ (XX g))).Allowed ψ;  n : ∫ (x : Fin 22 → Space), ψ x ^ 2 = 1
  have T : Test ψ := ⟨s,c⟩
  have t := T.trial
  --> t : Trial ψ
  have F (s) := filling_squares (up:=11) s (by omega) p T W (fun i h=>(o i h).1) w one
  --> F : ∀ (s : ℕ), (↑(spinCount 22 11 s) * de g - ∑ a ∈ S, wt g a.fst a.snd * ∫ (y : Space), orb g a.fst a.snd y ^ 2) * ∫ (x : Config 22), ψ x ^ 2 ≤ ∑ i with spin 11 i = s, ((∫ (x : Config 22), gradSqOf i ψ x) / 2 + ∫ (x : Config 22), v (x i) * ψ x ^ 2)
  have B := add_spins (F 0) (F 1)
  --> B : ((↑(spinCount 22 11 0) * de g - ∑ a ∈ S, wt g a.fst a.snd * ∫ (y : Space), orb g a.fst a.snd y ^ 2) * ∫ (x : Config 22), ψ x ^ 2) + (↑(spinCount 22 11 1) * de g - ∑ a ∈ S, wt g a.fst a.snd * ∫ (y : Space), orb g a.fst a.snd y ^ 2) * ∫ (x : Config 22), ψ x ^ 2 ≤ ∑ i, ((∫ (x : Config 22), gradSqOf i ψ x) / 2 + ∫ (x : Config 22), v (x i) * ψ x ^ 2)
  rw [n,show spinCount 22 11 0=11 from rfl,show spinCount 22 11 1=11 from rfl,sum_add_distrib] at B
  --> B : (↑11 * de g - …) * 1 + (↑11 * de g - …) * 1 ≤ ∑ x, (∫ (x_1 : Config 22), gradSqOf x ψ x_1) / 2 + ∑ x, ∫ (x_1 : Config 22), v (x_1 x) * ψ x_1 ^ 2
  have RW := R.weight
  --> RW : Weight (molecule 22 11 (nucleiOf 8 ZZ (XX g))).potential
  obtain ⟨K,k⟩ : ∃K,K=NR g-ons g-22*(1/√(2*Real.pi*dw g)) := ⟨_,rfl⟩
  have C : ∫x,(∑i,v (x i)*ψ x^2+K*ψ x^2)≤ ∫x,(molecule 22 11 (nucleiOf 8 ZZ (XX g))).potential x*ψ x^2 := by
    refine integral_mono_ae (by fun_prop) (by fun_prop) ?_
    --> ⊢ (fun x => …) ≤ᵐ[volume] fun x => …
    filter_upwards [ae_distinct] with x d
    --> x : Fin 22 → Space;  d : ∀ (i j : Fin 22), i ≠ j → x i ≠ x j
    --> ⊢ ∑ i, v (x i) * ψ x ^ 2 + K * ψ x ^ 2 ≤ (molecule 22 11 (nucleiOf 8 ZZ (XX g))).potential x * ψ x ^ 2
    rw [←sum_mul,←add_mul]
    --> ⊢ (∑ i, v (x i) + K) * ψ x ^ 2 ≤ (molecule 22 11 (nucleiOf 8 ZZ (XX g))).potential x * ψ x ^ 2
    refine mul_le_mul_of_nonneg_right ?_ (sq_nonneg _)
    --> ⊢ ∑ i, v (x i) + K ≤ (molecule 22 11 (nucleiOf 8 ZZ (XX g))).potential x
    have O := (onsager_clouds x (w:=fun _=>dw g) (fun _=>(P 0 (by simp)).1) (range 8) (dq g) (cen g) (fun a h=>(P a h).2.2.1)).trans
      (sum_le_sum fun i _=>sum_le_sum fun j h=>softCoulomb_le _ (norm_pos_iff.2 (sub_ne_zero.2 (d i j (mem_Iio.1 h).ne'))))
    --> O : ∑ i, (∑ a ∈ range 8, dq g a * softCoulomb (1 / √(dw g + dv g a)) ‖x i - cen g a‖ - 1 / √(2 * Real.pi * dw g)) - (∑ a ∈ range 8, ∑ b ∈ range 8, dq g a * softCoulomb (1 / √(dv g a + dv g b)) ‖cen g a - cen g b‖ * dq g b) / 2 ≤ ∑ i, ∑ i_1 < i, 1 / ‖x i - x i_1‖
    have e (m a b) : softCoulomb m ‖cen g a-cen g b‖=sof m (ds g a b) := by
      rw [softCoulomb_eq_boys,nsq]; /-> ⊢ 2 * m / √Real.pi * boys 0 (m ^ 2 * (((cen g a).ofLp 0 - XX g b 0) ^ 2 + ((cen g a).ofLp 1 - XX g b 1) ^ 2 + ((cen g a).ofLp 2 - XX g b 2) ^ 2)) = sof m (ds g a b) -/ simp [sof,ds,sum_range_succ,cen]
    have nr : nuclearRepulsion (nucleiOf 8 ZZ (XX g))=NR g := nuclearRepulsion_nucleiOf
    simp only [e] at O
    --> O : … - (∑ x ∈ range 8, ∑ x_1 ∈ range 8, dq g x * sof (1 / √(dv g x + dv g x_1)) (ds g x x_1) * dq g x_1) / 2 ≤ ∑ i, ∑ i_1 < i, 1 / ‖x i - x i_1‖
    simp only [molecule,coulomb,nr,sum_nucleiOf,ev,vv,k,ons,sum_sub_distrib,cen,sum_const,card_univ,Fintype.card_fin,nsmul_eq_mul,Nat.cast_ofNat] at O ⊢
    --> O : ∑ x_1, ∑ a ∈ range 8, dq g a * softCoulomb (1 / √(dw g + dv g a)) ‖x x_1 - !₂[XX g a 0, XX g a 1, XX g a 2]‖ - 22 * (1 / √(2 * Real.pi * dw g)) - … ≤ ∑ i, ∑ i_1 < i, 1 / ‖x i - x i_1‖
    --> ⊢ (long)
    linarith only [O]
  rw [integral_add (by fun_prop) (by fun_prop),integral_finsetSum _ (by intros; fun_prop),integral_const_mul,n] at C
  --> C : (∑ i, ∫ (a : Fin 22 → Space), v (a i) * ψ a ^ 2) + K * 1 ≤ …
  rw [energy_eq RW t]
  --> ⊢ lo g ≤ ∑ i, (∫ (x : Config 22), gradSqOf i ψ x) / (2 * ….mass i) + ∫ (x : Fin 22 → Space), (molecule 22 11 (nucleiOf 8 ZZ (XX g))).potential x * ψ x ^ 2
  simp only [show ∀i,(molecule 22 11 (nucleiOf 8 ZZ (XX g))).mass i=1 from fun _=>rfl,mul_one]
  --> ⊢ lo g ≤ ∑ x, (∫ (x_1 : Config 22), gradSqOf x ψ x_1) / 2 + …
  push_cast at B
  --> B : (11 * de g - …) * 1 + (11 * de g - …) * 1 ≤ …
  linarith [H.2.2.1 g hg]
end
end

-- Module U
section
noncomputable section
open QM Numerics Finset MeasureTheory
lemma upperB (H:L.Facts) {g} (hg:g<2) : (molecule 22 11 (nucleiOf 8 ZZ (XX g))).groundEnergy<Numerics.hi g := by
  obtain ⟨A,B,C⟩ := H.2.2.2.1 g hg
  --> A : ∀ p < 78, 0 < ba g p;  B : ∀ i < 11, 0 < GW g i i
  --> C : NR g + ∑ p ∈ range 78, ∑ q ∈ range 78, (PP g p q + PP g p q) * (TT g p q - ∑ a ∈ range 8, ZZ a * VV g p q a) + (∑ p ∈ range 78, ∑ q ∈ range 78, ∑ r ∈ range 78, ∑ s ∈ range 78, ((PP g p q + PP g p q) * (PP g r s + PP g r s) - PP g p s * PP g q r - PP g p s * PP g q r) * GG g p q r s) / 2 < hi g
  let b (p:ℕ) := gto (ba g p) (.toLp 2 fun k => bA g p k) 0
  have T (p) (h:p<78) : Trial (b p) := by have := A p h; unfold b; /-> this : 0 < ba g p  ⊢ Trial (gto (ba g p) (WithLp.toLp 2 fun k => bA g p ↑k) 0) -/ fun_prop (disch:=assumption)
  have P {p q} (h:p<78) (k:q<78) := add_pos (A p h) (A q k)
  --> P : ∀ {p q : ℕ}, p < 78 → q < 78 → 0 < ba g p + ba g q
  have O := orbitals_of_gramSchmidt (n:=11) (U:=GU g) T (SS g) (bC g) (GW g)
    (fun p h q k => by rw [SS,prod_range]; /-> p : ℕ;  h : p < 78;  q : ℕ;  k : q < 78  ⊢ ∫ (y : Space), b p y * b q y = ∏ i, ov g p q ↑i -/ exact gto_overlap (P h k))
    (fun j _ i _ => by rw [GW]) (fun i p => by rw [GU]) B
  --> O : Orbitals 11 (combine 78 b (GU g))
  have z (p x y z) : qm_hermite_coulomb p 0 0 0 x y z=boys 0 (p*(x^2+y^2+z^2)) := by
    have a (x) : qm_gauss_coefficient 0 0 x=1 := by rw [qm_gauss_coefficient]; simp
    have b (x e t) : qm_boys_down 0 0 x e t=t := by rw [qm_boys_down]; /-> ⊢ (if 0 = 0 then t else (2 * x * qm_boys_down (0 + 1) (0 - 1) x e t + e) / (2 * ↑0 + 1)) = t -/ simp
    simp [qm_hermite_coulomb,a,b]
  obtain ⟨t,pa,n⟩ := occupy_spec (N:=22) O O rfl
  --> t : Trial (occupy 22 11 (combine 78 b (GU g)) (combine 78 b (GU g)))
  --> pa : Pauli 11 (occupy 22 11 (combine 78 b (GU g)) (combine 78 b (GU g)))
  --> n : ∫ (x : Config 22), occupy 22 11 (combine 78 b (GU g)) (combine 78 b (GU g)) x ^ 2 = 1
  apply (regular_molecule _ _ _).groundEnergy_lt ((smoothable_pauli 11).admits t pa)
  --> ⊢ ….energy (occupy 22 11 (combine 78 b (GU g)) (combine 78 b (GU g))) < hi g * ∫ (x : Config 22), occupy 22 11 (combine 78 b (GU g)) (combine 78 b (GU g)) x ^ 2
  rw [n,mul_one,←form_self,(elements_molecule 22 11 _).density (P:=PP g) (Q:=PP g) T O O rfl (fun _ _=>rfl) (fun _ _=>rfl)]
  refine lt_of_eq_of_lt (congrArg₂ (·+·) (congrArg₂ (·+·) nuclearRepulsion_nucleiOf ?_) (congrArg (·/2) ?_)) C
  --> ⊢ ∑ p ∈ range 78, ∑ q ∈ range 78, (PP g p q + PP g p q) * form₁ (fun y => -(List.map (fun n => n.1 / ‖y - n.2‖) (nucleiOf 8 ZZ (XX g))).sum) (b p) (b q) = ∑ p ∈ range 78, ∑ q ∈ range 78, (PP g p q + PP g p q) * (TT g p q - ∑ a ∈ range 8, ZZ a * VV g p q a)
  · refine sum_congr rfl fun p h => sum_congr rfl fun q k => congrArg _ ?_
    --> p : ℕ;  h : p ∈ range 78;  q : ℕ;  k : q ∈ range 78
    --> ⊢ … = TT g p q - ∑ a ∈ range 8, ZZ a * VV g p q a
    rw [mem_range] at h k
    --> h : p < 78;  k : q < 78
    have tp := T p h
    --> tp : Trial (b p)
    have tq := T q k
    --> tq : Trial (b q)
    simp only [sum_nucleiOf]
    --> ⊢ form₁ (fun y => -∑ x ∈ range 8, ZZ x / ‖y - !₂[XX g x 0, XX g x 1, XX g x 2]‖) (b p) (b q) = …
    rw [form₁_eq (by fun_prop) tp tq,sub_eq_add_neg]
    --> ⊢ ∑ k, (∫ (x : Space), pd (unit k) (b p) x * pd (unit k) (b q) x) / 2 + ∫ (x : Space), (-∑ x_1 ∈ range 8, ZZ x_1 / ‖x - !₂[XX g x_1 0, XX g x_1 1, XX g x_1 2]‖) * (b p x * b q x) = TT g p q + -∑ a ∈ range 8, ZZ a * VV g p q a
    congr 1
    --> ⊢ ∑ k, (∫ (x : Space), pd (unit k) (b p) x * pd (unit k) (b q) x) / 2 = TT g p q
    · simp only [b,gto_slopes (P h k),TT,sum_range,prod_range,Fin.val_inj]; /-> ⊢ ∑ x, (∏ x_1, if x_1 = x then qm_slopes (ba g p) (bA g p ↑x_1) (0 x_1) (ba g q) (bA g q ↑x_1) (0 x_1) else qm_overlap (ba g p) (bA g p ↑x_1) (0 x_1) (ba g q) (bA g q ↑x_1) (0 x_1)) / 2 = ∑ x, (∏ x_1, if x_1 = x then qm_slopes (ba g p) (bA g p ↑x_1) 0 (ba g q) (bA g q ↑x_1) 0 else ov g p q ↑x_1) / 2 -/ rfl
    --> ⊢ … = -∑ a ∈ range 8, ZZ a * VV g p q a
    simp only [neg_mul,integral_neg,sum_mul]
    --> ⊢ -∫ (a : Space), ∑ i ∈ range 8, ZZ i / ‖a - !₂[XX g i 0, XX g i 1, XX g i 2]‖ * (b p a * b q a) = -∑ a ∈ range 8, ZZ a * VV g p q a
    rw [integral_finsetSum _ (by intros; /-> a✝ : i✝ ∈ range 8  ⊢ Integrable (fun a => ZZ i✝ / ‖a - !₂[XX g i✝ 0, XX g i✝ 1, XX g i✝ 2]‖ * (b p a * b q a)) volume -/ fun_prop)]
    --> ⊢ -∑ i ∈ range 8, ∫ (a : Space), … = -∑ a ∈ range 8, ZZ a * VV g p q a
    refine congrArg _ (sum_congr rfl fun a _ => ?_)
    --> a : ℕ;  x✝ : a ∈ range 8
    --> ⊢ ∫ (a_1 : Space), ZZ a / ‖a_1 - !₂[XX g a 0, XX g a 1, XX g a 2]‖ * (b p a_1 * b q a_1) = ZZ a * VV g p q a
    simp only [div_eq_mul_one_div (ZZ a),mul_assoc,integral_const_mul,b]
    --> ⊢ ZZ a * ∫ (a_1 : Space), 1 / … * (gto (ba g p) (WithLp.toLp 2 fun k => bA g p ↑k) 0 a_1 * gto (ba g q) (WithLp.toLp 2 fun k => bA g q ↑k) 0 a_1) = ZZ a * VV g p q a
    rw [gto_coulomb (P h k)]
    --> ⊢ ZZ a * (2 * Real.pi / (ba g p + ba g q) * hermiteSum (ba g p) (WithLp.toLp 2 fun k => bA g p ↑k) 0 (ba g q) (WithLp.toLp 2 fun k => bA g q ↑k) 0 fun t => hermiteCoulomb 0 (ba g p + ba g q) t (productCentre (ba g p) (WithLp.toLp 2 fun k => bA g p ↑k) (ba g q) (WithLp.toLp 2 fun k => bA g q ↑k) - !₂[XX g a 0, XX g a 1, XX g a 2])) = ZZ a * VV g p q a
    simp [hermiteSum,hermiteCoulomb_eq,z,VV,hs,ab,KK,PC,productCentre,sum_range_succ]
  --> ⊢ ∑ p ∈ range 78, ∑ q ∈ range 78, ∑ r ∈ range 78, ∑ s ∈ range 78, ((PP g p q + PP g p q) * (PP g r s + PP g r s) - PP g p s * PP g q r - PP g p s * PP g q r) * ∫ (y : Space) (z : Space), (b p * b q) y * (b r * b s) z / ‖y - z‖ = ∑ p ∈ range 78, ∑ q ∈ range 78, ∑ r ∈ range 78, ∑ s ∈ range 78, ((PP g p q + PP g p q) * (PP g r s + PP g r s) - PP g p s * PP g q r - PP g p s * PP g q r) * GG g p q r s
  · refine sum_congr rfl fun p h => sum_congr rfl fun q k => sum_congr rfl fun r i => sum_congr rfl fun s j => congrArg _ ?_
    --> p : ℕ;  h : p ∈ range 78;  q : ℕ;  k : q ∈ range 78;  r : ℕ;  i : r ∈ range 78;  s : ℕ
    --> j : s ∈ range 78  ⊢ ∫ (y : Space) (z : Space), (b p * b q) y * (b r * b s) z / ‖y - z‖ = GG g p q r s
    rw [mem_range] at h k i j
    --> h : p < 78;  k : q < 78;  i : r < 78;  j : s < 78
    simp only [Pi.mul_apply,b]
    --> ⊢ ∫ (y : Space) (z : Space), gto (ba g p) (WithLp.toLp 2 fun k => bA g p ↑k) 0 y * gto (ba g q) (WithLp.toLp 2 fun k => bA g q ↑k) 0 y * (gto (ba g r) (WithLp.toLp 2 fun k => bA g r ↑k) 0 z * gto (ba g s) (WithLp.toLp 2 fun k => bA g s ↑k) 0 z) / ‖y - z‖ = GG g p q r s
    rw [gto_repulsion (P h k) (P i j)]
    simp [hermiteSum,hermiteCoulomb_eq,z,GG,hs,ab,KK,PC,productCentre,sum_range_succ]
end
end

-- Module Main
theorem Facts.L (h : _root_.Facts) : L.Facts :=
  ⟨h.1, h.2.1, h.2.2.1, h.2.2.2.1, h.2.2.2.2.1, trivial⟩
section
theorem main : Facts → Claim (-45.046) ∧ ¬Claim (58.667) := by
  intro h
  --> h : Facts
  have a := lowerB h.L (g:=0) (by omega)
  --> a : Numerics.lo 0 ≤ (molecule 22 11 (QM.nucleiOf 8 Numerics.ZZ (Numerics.XX 0))).groundEnergy
  have b := lowerB h.L (g:=1) (by omega)
  --> b : Numerics.lo 1 ≤ (molecule 22 11 (QM.nucleiOf 8 Numerics.ZZ (Numerics.XX 1))).groundEnergy
  have c := upperB h.L (g:=0) (by omega)
  --> c : (molecule 22 11 (QM.nucleiOf 8 Numerics.ZZ (Numerics.XX 0))).groundEnergy < Numerics.hi 0
  have d := upperB h.L (g:=1) (by omega)
  --> d : (molecule 22 11 (QM.nucleiOf 8 Numerics.ZZ (Numerics.XX 1))).groundEnergy < Numerics.hi 1
  rw [show QM.nucleiOf 8 Numerics.ZZ (Numerics.XX 0) = geometryA from rfl] at a c
  --> a : Numerics.lo 0 ≤ (molecule 22 11 geometryA).groundEnergy
  --> c : (molecule 22 11 geometryA).groundEnergy < Numerics.hi 0
  rw [show QM.nucleiOf 8 Numerics.ZZ (Numerics.XX 1) = geometryB from rfl] at b d
  --> b : Numerics.lo 1 ≤ (molecule 22 11 geometryB).groundEnergy
  --> d : (molecule 22 11 geometryB).groundEnergy < Numerics.hi 1
  obtain ⟨e,f⟩ := h.L.2.2.2.2.1
  --> e : -45.046 < Numerics.lo 0 - Numerics.hi 1;  f : Numerics.hi 0 - Numerics.lo 1 < 58.667
  unfold Claim quantity
  --> ⊢ -45.046 ≤ (molecule 22 11 geometryA).groundEnergy - (molecule 22 11 geometryB).groundEnergy ∧ ¬58.667 ≤ (molecule 22 11 geometryA).groundEnergy - (molecule 22 11 geometryB).groundEnergy
  constructor <;> linarith
end
```
